# The shift of B₂NH₂⁺ in a plasma: bounds proved in Lean

## Problem

I want rigorous lower and upper bounds on the change in the ground-state energy of the ion B₂NH₂⁺ (SMILES [B+]=NB) in a distorted geometry when it is put in a plasma, in hartree. Between every two charges, 1/r becomes exp(−μr)/r, as in Debye's theory, with μ = 0.041 per bohr. The change is the energy with this screening minus that without it. Otherwise the Hamiltonian is the nonrelativistic Coulomb one, with fixed point nuclei, and the energy includes their repulsion. The Lean file below gives their positions in bohr.

## Result

The exact value is between -11.206526011 and 2.439500001.

## The claim in Lean 4

```lean
import Mathlib

open MeasureTheory

abbrev Space := EuclideanSpace ℝ (Fin 3)

/-- `N` quantum particles: their masses, their potential energy, and a condition on their wave function. -/
structure Particles (N : ℕ) where
  mass : Fin N → ℝ
  potential : (Fin N → Space) → ℝ
  Allowed : ((Fin N → Space) → ℝ) → Prop

def Particles.IsState {N : ℕ} (S : Particles N) (ψ : (Fin N → Space) → ℝ) : Prop :=
  ContDiff ℝ (⊤ : ℕ∞) ψ ∧ HasCompactSupport ψ ∧ S.Allowed ψ ∧ ∫ x, ψ x ^ 2 = 1

noncomputable def kinetic {N : ℕ} (mass : Fin N → ℝ) (ψ : (Fin N → Space) → ℝ)
    (x : Fin N → Space) : ℝ :=
  ∑ i, ∑ k, fderiv ℝ ψ x (Pi.single i (EuclideanSpace.single k 1)) ^ 2 / (2 * mass i)

noncomputable def Particles.energy {N : ℕ} (S : Particles N) (ψ : (Fin N → Space) → ℝ) : ℝ :=
  ∫ x, (kinetic S.mass ψ x + S.potential x * ψ x ^ 2)

noncomputable def Particles.groundEnergy {N : ℕ} (S : Particles N) : ℝ :=
  sInf (S.energy '' {ψ | S.IsState ψ})

/-- The Pauli principle for electrons, of which the first `up` have spin up and the rest spin down. -/
def Pauli {N : ℕ} (up : ℕ) (ψ : (Fin N → Space) → ℝ) : Prop :=
  ∀ i j : Fin N, i ≠ j → (i.val < up ↔ j.val < up) → ∀ x, ψ (x ∘ Equiv.swap i j) = -ψ x

/-- The Coulomb energy of electrons at `x`, among nuclei given as (charge, position). -/
noncomputable def coulomb {N : ℕ} (nuclei : List (ℝ × Space)) (x : Fin N → Space) : ℝ :=
  ∑ i, ((∑ j ∈ Finset.Iio i, 1 / ‖x i - x j‖) - (nuclei.map fun n => n.1 / ‖x i - n.2‖).sum)

/-- The Coulomb repulsion of the nuclei, with each pair counted once. -/
noncomputable def nuclearRepulsion : List (ℝ × Space) → ℝ
  | [] => 0
  | n :: rest => (rest.map fun m => n.1 * m.1 / ‖n.2 - m.2‖).sum + nuclearRepulsion rest

/-- `N` electrons, `up` of them with spin up, among fixed nuclei. -/
noncomputable def molecule (N up : ℕ) (nuclei : List (ℝ × Space)) : Particles N where
  mass _ := 1
  potential x := coulomb nuclei x + nuclearRepulsion nuclei
  Allowed := Pauli up

/-- The same particles, with a further condition on their wave function. -/
def Particles.restrict {N : ℕ} (S : Particles N) (P : ((Fin N → Space) → ℝ) → Prop) : Particles N :=
  { S with Allowed := fun ψ => S.Allowed ψ ∧ P ψ }

/-- The same particles, with `V` added to their potential energy. -/
def Particles.perturb {N : ℕ} (S : Particles N) (V : (Fin N → Space) → ℝ) : Particles N :=
  { S with potential := fun x => S.potential x + V x }

/-- The energy levels, by the min-max principle. They are counted from 0, with multiplicity. -/
noncomputable def Particles.level {N : ℕ} (S : Particles N) (k : ℕ) : ℝ :=
  sInf {E | ∃ ψ : Fin (k + 1) → (Fin N → Space) → ℝ, ∀ c : Fin (k + 1) → ℝ, ∑ a, c a ^ 2 = 1 →
    S.IsState (∑ a, c a • ψ a) ∧ S.energy (∑ a, c a • ψ a) ≤ E}

noncomputable def mean {N : ℕ} (f ψ : (Fin N → Space) → ℝ) : ℝ :=
  ∫ x, f x * ψ x ^ 2

/-- The value of `A` in the ground state, or its least value if there are several: the lower limit of
`A ψ` as the energy of `ψ` tends to the lowest. -/
noncomputable def Particles.groundValue {N : ℕ} (S : Particles N) (A : ((Fin N → Space) → ℝ) → ℝ) : ℝ :=
  sSup {a | ∃ ε > 0, ∀ ψ, S.IsState ψ → S.energy ψ ≤ S.groundEnergy + ε → a ≤ A ψ}

/-- The repulsion of the nuclei, if two unit charges a distance `r` apart have the energy `v r`. -/
noncomputable def screenedRepulsion (v : ℝ → ℝ) : List (ℝ × Space) → ℝ
  | [] => 0
  | n :: rest => (rest.map fun m => n.1 * m.1 * v ‖n.2 - m.2‖).sum + screenedRepulsion v rest

/-- `molecule`, with `v r` in place of every `1 / r`. -/
noncomputable def screened (v : ℝ → ℝ) (N up : ℕ) (nuclei : List (ℝ × Space)) : Particles N where
  mass _ := 1
  potential x := screenedRepulsion v nuclei +
    ∑ i, ((∑ j ∈ Finset.Iio i, v ‖x i - x j‖) - (nuclei.map fun n => n.1 * v ‖x i - n.2‖).sum)
  Allowed := Pauli up

noncomputable def nuclei : List (ℝ × Space) :=
  [(5, !₂[-0.005, -0.093, -3.184]), (7, !₂[-0.005, 0.108, -0.535]), (5, !₂[0.074, -0.074, 2.57]),
   (1, !₂[-0.164, -1.862, 3.509]), (1, !₂[-0.142, 1.94, 3.308])]

noncomputable def quantity : ℝ :=
  (screened (fun r => Real.exp (-0.041 * r) / r) 18 9 nuclei).groundEnergy -
    (molecule 18 9 nuclei).groundEnergy

def Claim (bound : ℝ) : Prop :=
  bound ≤ quantity
```

## Numerical facts

These assertions were checked in ball arithmetic. The proof assumes them, as the proposition `Facts` about exact real numbers, with their definitions in the namespace `Numerics`. A body of `...` stands for an array in the certificate.

```python
def ff(r: Real) -> Real:
    return (1-exp(-0.041*r))/r
assert 35*ff(sqrt(7.057602))+25*ff(sqrt(33.115118))+5*ff(sqrt(47.950891))+5*ff(sqrt(46.297922))+35*ff(sqrt(9.68039))+7*ff(sqrt(20.260117))+7*ff(sqrt(18.143642))+5*ff(sqrt(4.135309))+5*ff(sqrt(4.647496))+1*ff(sqrt(14.496089)) <= 4.933526011
```

## Proof

Comments that start with `-->` or `/->` are Lean's own output: what is new in the first goal and its hypotheses before the next tactic, apart from very long entries. In them, … is a subterm that hasn't changed since that goal or hypothesis was last shown.

```lean
section
open Real
variable {ι : Type} [Fintype ι]
def PD (K : ι → ι → ℝ) := ∀ q : ι → ℝ, 0 ≤ ∑ i, ∑ j, q i*q j*K i j
lemma pdm (K : Matrix ι ι ℝ) (s : ∀ i j, K i j=K j i) : K.PosSemidef ↔ PD K := by
  have h : K.IsHermitian := by ext i j; /-> i j : ι  ⊢ K.conjTranspose i j = K i j -/ exact s j i
  rw [Matrix.posSemidef_iff_dotProduct_mulVec]
  --> ⊢ (K.IsHermitian ∧ ∀ (x : ι → ℝ), 0 ≤ star x ⬝ᵥ K.mulVec x) ↔ PD K
  simp only [h,true_and,PD,dotProduct,Matrix.mulVec,star_trivial,Finset.mul_sum,mul_assoc,mul_comm (K _ _)]
lemma pde (K : ι → ι → ℝ) (s : ∀ i j, K i j=K j i) (h : PD K) : PD fun i j => exp (K i j) := by
  have p (n : ℕ) : PD fun i j => K i j^n := by
    induction n with
    --> ⊢ PD fun i j => K i j ^ 0
    | zero => intro q; /-> q : ι → ℝ  ⊢ 0 ≤ ∑ i, ∑ j, q i * q j * (fun i j => K i j ^ 0) i j -/ simpa [← Finset.sum_mul_sum] using mul_self_nonneg (∑ i, q i)
    | succ n ih =>
      --> ih : PD fun i j => K i j ^ n  ⊢ PD fun i j => K i j ^ (n + 1)
      have e (m : ℕ) := pdm (fun i j => K i j^m) (fun i j => congrArg (·^m) (s i j))
      --> e : ∀ (m : ℕ), (Matrix.PosSemidef fun i j => K i j ^ m) ↔ PD fun i j => K i j ^ m
      exact (e (n+1)).1 (((e n).2 ih).hadamard ((pdm K s).2 h))
  intro q
  --> q : ι → ℝ  ⊢ 0 ≤ ∑ i, ∑ j, q i * q j * (fun i j => rexp (K i j)) i j
  have e (x : ℝ) : HasSum (fun n : ℕ => x^n/n.factorial) (exp x) := by
    rw [exp_eq_exp_ℝ]; /-> ⊢ HasSum (fun n => x ^ n / ↑n.factorial) (NormedSpace.exp x) -/ exact NormedSpace.expSeries_div_hasSum_exp x
  refine (hasSum_sum fun i _ => hasSum_sum fun j _ => (e (K i j)).mul_left (q i*q j)).nonneg fun n => ?_
  --> n : ℕ  ⊢ 0 ≤ ∑ i, ∑ i_1, q i * q i_1 * (K i i_1 ^ n / ↑n.factorial)
  simp only [← mul_div_assoc,← Finset.sum_div]
  --> ⊢ 0 ≤ (∑ i, ∑ i_1, q i * q i_1 * K i i_1 ^ n) / ↑n.factorial
  exact div_nonneg (p n q) (by positivity)
def ND (K : ι → ι → ℝ) := ∀ q : ι → ℝ, ∑ i, q i=0 → ∑ i, ∑ j, q i*q j*K i j ≤ 0
lemma sch (K : ι → ι → ℝ) (a : ι → ℝ) (s : ∀ i j, K i j=K j i) (h : PD fun i j => a i+a j-K i j) : PD fun i j => exp (-K i j) := by
  intro q
  --> q : ι → ℝ  ⊢ 0 ≤ ∑ i, ∑ j, q i * q j * (fun i j => rexp (-K i j)) i j
  refine (pde _ (fun i j => by rw [s i j,add_comm]) h (fun i => q i/exp (a i))).trans_eq ?_
  --> ⊢ ∑ i, ∑ j, q i / rexp (a i) * (q j / rexp (a j)) * (fun i j => rexp (a i + a j - K i j)) i j = …
  congr! 2 with i _ j
  --> i : ι;  a✝¹ : i ∈ Finset.univ;  j : ι;  a✝ : j ∈ Finset.univ
  --> ⊢ q i / rexp (a i) * (q j / rexp (a j)) * (fun i j => rexp (a i + a j - K i j)) i j = q i * q j * (fun i j => rexp (-K i j)) i j
  simp only [exp_sub,exp_add,exp_neg]; /-> ⊢ … * (rexp (a i) * rexp (a j) / rexp (K i j)) = q i * q j * (rexp (K i j))⁻¹ -/ field_simp
lemma gau (x : ι → Space) : PD fun i j => exp (-‖x i-x j‖^2) := by
  apply sch _ (fun i => ‖x i‖^2) (fun i j => by rw [norm_sub_rev])
  --> ⊢ PD fun i j => ‖x i‖ ^ 2 + ‖x j‖ ^ 2 - ‖x i - x j‖ ^ 2
  intro q
  --> q : ι → ℝ  ⊢ 0 ≤ ∑ i, ∑ j, q i * q j * (fun i j => ‖x i‖ ^ 2 + ‖x j‖ ^ 2 - ‖x i - x j‖ ^ 2) i j
  have h := mul_nonneg zero_le_two (real_inner_self_nonneg (x:=∑ i, q i • x i))
  --> h : 0 ≤ 2 * inner ℝ (∑ i, q i • x i) (∑ i, q i • x i)
  rw [sum_inner] at h
  --> h : 0 ≤ 2 * ∑ i, inner ℝ (q i • x i) (∑ i, q i • x i)
  simp only [inner_sum,Finset.mul_sum,real_inner_smul_left,real_inner_smul_right] at h
  --> h : 0 ≤ ∑ x_1, ∑ i, 2 * (q i * (q x_1 * inner ℝ (x x_1) (x i)))
  refine h.trans_eq ?_
  --> ⊢ ∑ x_1, ∑ i, 2 * (q i * (q x_1 * inner ℝ (x x_1) (x i))) = …
  simp only [norm_sub_sq_real]
  --> ⊢ … = ∑ x_1, ∑ x_2, q x_1 * q x_2 * (‖x x_1‖ ^ 2 + ‖x x_2‖ ^ 2 - (‖x x_1‖ ^ 2 - 2 * inner ℝ (x x_1) (x x_2) + ‖x x_2‖ ^ 2))
  congr! 2; /-> x✝¹ : ι;  a✝¹ : x✝¹ ∈ Finset.univ;  x✝ : ι;  a✝ : x✝ ∈ Finset.univ  ⊢ 2 * (q x✝ * (q x✝¹ * inner ℝ (x x✝¹) (x x✝))) = q x✝¹ * q x✝ * (‖x x✝¹‖ ^ 2 + ‖x x✝‖ ^ 2 - (‖x x✝¹‖ ^ 2 - 2 * inner ℝ (x x✝¹) (x x✝) + ‖x x✝‖ ^ 2)) -/ ring
lemma isum {m : Measure ℝ} (F : ι → ι → ℝ → ℝ) (h : ∀ i j, Integrable (F i j) m) (q : ι → ℝ) :
    ∑ i, ∑ j, q i*q j*∫ t, F i j t ∂m = ∫ t, ∑ i, ∑ j, q i*q j*F i j t ∂m := by
  rw [integral_finset_sum _ fun i _ => integrable_finset_sum _ fun j _ => (h i j).const_mul _]
  --> ⊢ ∑ i, ∑ j, q i * q j * ∫ (t : ℝ), F i j t ∂m = ∑ i, ∫ (a : ℝ), ∑ i_1, q i * q i_1 * F i i_1 a ∂m
  congr! 1 with i
  --> i : ι;  a✝ : i ∈ Finset.univ
  --> ⊢ ∑ j, q i * q j * ∫ (t : ℝ), F i j t ∂m = ∫ (a : ℝ), ∑ i_1, q i * q i_1 * F i i_1 a ∂m
  rw [integral_finset_sum _ fun j _ => (h i j).const_mul _]
  --> ⊢ ∑ j, q i * q j * ∫ (t : ℝ), F i j t ∂m = ∑ i_1, ∫ (a : ℝ), q i * q i_1 * F i i_1 a ∂m
  simp only [integral_const_mul]
noncomputable def G (r t : ℝ) := (1-exp (-(t*r)^2))/t^2
lemma gs (r t) : G r t=r^2*G 1 (r*t) := by
  by_cases h : r=0
  --> h : r = 0
  · simp [G,h]
  --> h : ¬r = 0
  simp only [G,mul_one,mul_comm r t]; /-> ⊢ (1 - rexp (-(t * r) ^ 2)) / t ^ 2 = r ^ 2 * ((1 - rexp (-(t * r) ^ 2)) / (t * r) ^ 2) -/ field_simp
lemma gn (t) : 0≤G 1 t := div_nonneg (by simp [sq_nonneg]) (sq_nonneg _)
lemma g1 : Integrable (G 1) := by
  refine (integrable_inv_one_add_sq.const_mul 2).mono' (Measurable.aestronglyMeasurable (by unfold G; fun_prop)) (.of_forall fun t => ?_)
  --> t : ℝ  ⊢ ‖G 1 t‖ ≤ 2 * (1 + t ^ 2)⁻¹
  rw [norm_of_nonneg (gn t)]
  --> ⊢ G 1 t ≤ 2 * (1 + t ^ 2)⁻¹
  by_cases h : t=0
  --> h : t = 0
  · simp [G,h]
  --> h : ¬t = 0
  rw [G,mul_one,← div_eq_mul_inv,div_le_div_iff₀ (by positivity) (by positivity)]
  --> ⊢ (1 - rexp (-t ^ 2)) * (1 + t ^ 2) ≤ 2 * t ^ 2
  nlinarith [add_one_le_exp (-t^2),mul_nonneg (exp_pos (-t^2)).le (sq_nonneg t)]
lemma gi (r) : Integrable (G r) := by
  rw [funext (gs r)]
  --> ⊢ Integrable (fun x => r ^ 2 * G 1 (r * x)) volume
  by_cases h : r=0
  --> h : r = 0
  · simp [h]
  --> h : ¬r = 0
  exact (g1.comp_mul_left' h).const_mul _
lemma gv (x : Space) : ∫ t, G ‖x‖ t = ‖x‖*∫ t, G 1 t := by
  simp only [gs ‖x‖]
  --> ⊢ ∫ (t : ℝ), ‖x‖ ^ 2 * G 1 (‖x‖ * t) = ‖x‖ * ∫ (t : ℝ), G 1 t
  rw [integral_const_mul,Measure.integral_comp_mul_left (G 1)]
  --> ⊢ ‖x‖ ^ 2 * |‖x‖⁻¹| • ∫ (y : ℝ), G 1 y = ‖x‖ * ∫ (t : ℝ), G 1 t
  simp only [abs_inv,abs_norm,smul_eq_mul]; /-> ⊢ ‖x‖ ^ 2 * (‖x‖⁻¹ * ∫ (y : ℝ), G 1 y) = ‖x‖ * ∫ (y : ℝ), G 1 y -/ field_simp
lemma nd (x : ι → Space) : ND fun i j => ‖x i-x j‖ := by
  intro q hq
  --> q : ι → ℝ;  hq : ∑ i, q i = 0  ⊢ ∑ i, ∑ j, q i * q j * (fun i j => ‖x i - x j‖) i j ≤ 0
  have p : 0<∫ t, G 1 t := by
    rw [integral_pos_iff_support_of_nonneg gn g1]
    --> ⊢ 0 < volume (Function.support (G 1))
    refine lt_of_lt_of_le (by simp) (measure_mono (s:=Set.Ioi 0) fun t ht => ?_)
    --> t : ℝ;  ht : t ∈ Set.Ioi 0  ⊢ t ∈ Function.support (G 1)
    have : 0<t := ht
    exact (div_pos (by simp; positivity) (by positivity)).ne'
  have h := isum _ (fun i j => gi ‖x i-x j‖) q
  --> h : ∑ i, ∑ j, q i * q j * ∫ (t : ℝ), G ‖x i - x j‖ t ∂volume = ∫ (t : ℝ), ∑ i, ∑ j, q i * q j * G ‖x i - x j‖ t ∂volume
  simp only [gv,← mul_assoc,← Finset.sum_mul] at h
  --> h : (∑ i, ∑ i_1, q i * q i_1 * ‖x i - x i_1‖) * ∫ (t : ℝ), G 1 t = …
  refine nonpos_of_mul_nonpos_left (h.trans_le (integral_nonpos fun t => ?_)) p
  --> t : ℝ  ⊢ ∑ i, ∑ j, q i * q j * G ‖x i - x j‖ t ≤ 0 t
  have g := gau (fun i => t • x i) q
  --> g : 0 ≤ ∑ i, ∑ j, q i * q j * (fun i j => rexp (-‖t • x i - t • x j‖ ^ 2)) i j
  simp only [← smul_sub,norm_smul,mul_pow,norm_eq_abs,sq_abs] at g
  --> g : 0 ≤ ∑ x_1, ∑ x_2, q x_1 * q x_2 * rexp (-(t ^ 2 * ‖x x_1 - x x_2‖ ^ 2))
  simp only [G,← mul_div_assoc,← Finset.sum_div,mul_sub,mul_one,Finset.sum_sub_distrib,← Finset.sum_mul_sum,hq,mul_pow]
  --> ⊢ (0 * 0 - ∑ x_1, ∑ x_2, q x_1 * q x_2 * rexp (-(t ^ 2 * ‖x x_1 - x x_2‖ ^ 2))) / t ^ 2 ≤ 0 t
  exact div_nonpos_of_nonpos_of_nonneg (by linarith) (sq_nonneg t)
lemma lap (x : ι → Space) : PD fun i j => exp (-‖x i-x j‖) := by
  apply sch _ (fun i => ‖x i‖) (fun i j => by rw [norm_sub_rev])
  --> ⊢ PD fun i j => ‖x i‖ + ‖x j‖ - ‖x i - x j‖
  intro q
  --> q : ι → ℝ  ⊢ 0 ≤ ∑ i, ∑ j, q i * q j * (fun i j => ‖x i‖ + ‖x j‖ - ‖x i - x j‖) i j
  have h := nd (fun o : Option ι => o.elim 0 x) (fun o => o.elim (-∑ i,q i) q) (by simp [Fintype.sum_option])
  --> h : ∑ i, ∑ j, i.elim (-∑ i, q i) q * j.elim (-∑ i, q i) q * (fun i j => ‖i.elim 0 x - j.elim 0 x‖) i j ≤ 0
  simp [Fintype.sum_option,Finset.sum_add_distrib,Finset.sum_mul,Finset.mul_sum] at h
  --> h : ∑ i, ∑ i_1, q i * q i_1 * ‖x i - x i_1‖ ≤ ∑ x_1, ∑ i, q i * q x_1 * ‖x x_1‖ + ∑ i, ∑ i_1, q i * q i_1 * ‖x i‖
  simp only [mul_sub,mul_add,Finset.sum_add_distrib,Finset.sum_sub_distrib]
  --> ⊢ 0 ≤ ∑ x_1, ∑ x_2, q x_1 * q x_2 * ‖x x_1‖ + ∑ x_1, ∑ x_2, q x_1 * q x_2 * ‖x x_2‖ - ∑ x_1, ∑ x_2, q x_1 * q x_2 * ‖x x_1 - x x_2‖
  have : ∑ i, ∑ j, q i*q j*‖x j‖ = ∑ j, ∑ i, q i*q j*‖x j‖ := Finset.sum_comm
  linarith
noncomputable def f (r : ℝ) := ∫ t in (0:ℝ)..0.041, exp (-(t*r))
lemma f0 : f 0=0.041 := by simp [f]
lemma fe {r} (h : r≠0) : f r=(1-exp (-0.041*r))/r := by
  rw [f,intervalIntegral.integral_comp_mul_right (fun t => exp (-t)) h]
  --> ⊢ r⁻¹ • ∫ (x : ℝ) in 0 * r..41e-3 * r, rexp (-x) = (1 - rexp (-41e-3 * r)) / r
  simp [div_eq_inv_mul]
noncomputable def F (x y : Space) := f ‖x-y‖
lemma Fs (x y) : F x y=F y x := by simp [F,norm_sub_rev]
lemma F0 (x) : F x x=0.041 := by simp [F,f0]
lemma Fn (x y) : 0≤F x y := intervalIntegral.integral_nonneg (by norm_num) fun _ _ => (exp_pos _).le
lemma Fu (x y) : F x y≤0.041 := by
  rw [← f0]
  --> ⊢ F x y ≤ f 0
  refine intervalIntegral.integral_mono_on (by norm_num) (Continuous.intervalIntegrable (by fun_prop) _ _) (Continuous.intervalIntegrable (by fun_prop) _ _) fun t h => ?_
  --> t : ℝ;  h : t ∈ Set.Icc 0 41e-3  ⊢ rexp (-(t * ‖x - y‖)) ≤ rexp (-(t * 0))
  simpa using mul_nonneg h.1 (norm_nonneg (x-y))
lemma Fp (x : ι → Space) : PD fun i j => F (x i) (x j) := by
  intro q
  --> q : ι → ℝ  ⊢ 0 ≤ ∑ i, ∑ j, q i * q j * (fun i j => F (x i) (x j)) i j
  simp only [F,f,intervalIntegral.integral_of_le (show (0:ℝ)≤0.041 by norm_num)]
  --> ⊢ 0 ≤ ∑ x_1, ∑ x_2, q x_1 * q x_2 * ∫ (t : ℝ) in Set.Ioc 0 41e-3, rexp (-(t * ‖x x_1 - x x_2‖)) ∂volume
  rw [isum (fun i j t => exp (-(t*‖x i-x j‖))) fun i j => Continuous.integrableOn_Ioc (by fun_prop)]
  --> ⊢ 0 ≤ ∫ (t : ℝ) in Set.Ioc 0 41e-3, ∑ i, ∑ j, q i * q j * rexp (-(t * ‖x i - x j‖)) ∂volume
  refine setIntegral_nonneg measurableSet_Ioc fun t h => ?_
  --> t : ℝ;  h : t ∈ Set.Ioc 0 41e-3  ⊢ 0 ≤ ∑ i, ∑ j, q i * q j * rexp (-(t * ‖x i - x j‖))
  simpa only [← smul_sub,norm_smul,norm_of_nonneg h.1.le] using lap (fun i => t • x i) q
noncomputable def v (r : ℝ) := exp (-0.041*r)/r
lemma ve {x y : Space} (h : x≠y) : v ‖x-y‖=1/‖x-y‖-F x y := by
  rw [F,fe (by simpa [sub_eq_zero]),v]; /-> ⊢ rexp (-41e-3 * ‖x - y‖) / ‖x - y‖ = 1 / ‖x - y‖ - (1 - rexp (-41e-3 * ‖x - y‖)) / ‖x - y‖ -/ ring
lemma nn (h : Facts) : screenedRepulsion v nuclei=nuclearRepulsion nuclei-screenedRepulsion f nuclei ∧ screenedRepulsion f nuclei≤4.933526011 := by
  simp only [Facts,Numerics.ff] at h
  simp [screenedRepulsion,nuclearRepulsion,nuclei,EuclideanSpace.norm_eq,Fin.sum_univ_three]
  simp (disch := (apply Real.sqrt_ne_zero'.2; norm_num)) only [fe,v]
  norm_num only at h ⊢
  constructor
  · ring
  · linarith
lemma tri (n) (x : Fin n → Space) : ∑ i, ∑ j, F (x i) (x j)=n*0.041+2*∑ i, ∑ j ∈ Finset.Iio i, F (x i) (x j) := by
  have e (i j) : F (x i) (x j)=(if i=j then 0.041 else 0)+(if j∈Finset.Iio i then F (x i) (x j) else 0)+(if i∈Finset.Iio j then F (x j) (x i) else 0) := by
    rcases lt_trichotomy i j with h|h|h
    --> h : i < j
    · simp [h,h.ne,h.not_gt,Fs]
    --> h : i = j
    · simp [h,F0]
    --> h : j < i
    · simp [h,h.ne',h.not_gt]
  conv_lhs => enter [2,i,2,j]; rw [e]
  --> ⊢ ∑ i, ∑ j, (((if i = j then 41e-3 else 0) + if j ∈ Finset.Iio i then F (x i) (x j) else 0) + if i ∈ Finset.Iio j then F (x j) (x i) else 0) = …
  simp only [Finset.sum_add_distrib]
  --> ⊢ (((∑ x, ∑ x_1, if x = x_1 then 41e-3 else 0) + ∑ x_1, ∑ x_2, if x_2 ∈ Finset.Iio x_1 then F (x x_1) (x x_2) else 0) + ∑ x_1, ∑ x_2, if x_1 ∈ Finset.Iio x_2 then F (x x_2) (x x_1) else 0) = …
  conv_lhs => rhs; rw [Finset.sum_comm]
  --> ⊢ (… + ∑ y, ∑ x_1, if x_1 ∈ Finset.Iio y then F (x y) (x x_1) else 0) = …
  simp only [Finset.sum_ite_mem,Finset.univ_inter]
  --> ⊢ … + ∑ x_1, ∑ x_2 < x_1, F (x x_1) (x x_2) + ∑ x_1, ∑ x_2 < x_1, F (x x_1) (x x_2) = ↑n * 41e-3 + 2 * ∑ x_1, ∑ x_2 < x_1, F (x x_1) (x x_2)
  simp; /-> ⊢ ↑n * 41e-3 + … + … = … -/ ring
noncomputable def W (x) := (screened v 18 9 nuclei).potential x-(molecule 18 9 nuclei).potential x
lemma wb (h : Facts) (x : Fin 18 → Space) (a : ∀ i j, j < i → x i≠x j) (b : ∀ i k, x i≠(nuclei.get k).2) : -11.206526011≤W x ∧ W x≤2.4395 := by
  obtain ⟨n1,n2⟩ := nn h
  --> n1 : screenedRepulsion v nuclei = nuclearRepulsion nuclei - screenedRepulsion f nuclei
  --> n2 : screenedRepulsion f nuclei ≤ 4.933526011
  have e1 (i) : ∑ j ∈ Finset.Iio i, v ‖x i-x j‖=∑ j ∈ Finset.Iio i, (1/‖x i-x j‖-F (x i) (x j)) :=
    Finset.sum_congr rfl fun j h => ve (a i j (by simpa using h))
  have ls (g : ℝ × Space → ℝ) : (nuclei.map g).sum=∑ k, g (nuclei.get k) := by simp
  have e : W x= -screenedRepulsion f nuclei-(∑ i, ∑ j ∈ Finset.Iio i, F (x i) (x j))+∑ i, ∑ k, (nuclei.get k).1*F (x i) (nuclei.get k).2 := by
    simp only [W,screened,molecule,coulomb,n1,e1,ls,ve (b _ _),mul_sub,mul_one_div,Finset.sum_sub_distrib]; /-> ⊢ nuclearRepulsion nuclei - screenedRepulsion f nuclei + (∑ x_1, ∑ x_2 < x_1, 1 / ‖x x_1 - x x_2‖ - ∑ x_1, ∑ x_2 < x_1, F (x x_1) (x x_2) - (∑ x_1, ∑ x_2, (nuclei.get x_2).1 / ‖x x_1 - (nuclei.get x_2).2‖ - ∑ x_1, ∑ x_2, (nuclei.get x_2).1 * F (x x_1) (nuclei.get x_2).2)) - (∑ x_1, ∑ j < x_1, 1 / ‖x x_1 - x j‖ - ∑ x_1, ∑ k, (nuclei.get k).1 / ‖x x_1 - (nuclei.get k).2‖ + nuclearRepulsion nuclei) = … -/ ring
  have t := tri 18 x
  --> t : ∑ i, ∑ j, F (x i) (x j) = ↑18 * 41e-3 + 2 * ∑ i, ∑ j < i, F (x i) (x j)
  push_cast at t
  --> t : ∑ i, ∑ j, F (x i) (x j) = 18 * 41e-3 + 2 * ∑ i, ∑ j < i, F (x i) (x j)
  constructor
  --> ⊢ -11.206526011 ≤ W x
  · have p : 0≤∑ i, ∑ k, (nuclei.get k).1*F (x i) (nuclei.get k).2 :=
      Finset.sum_nonneg fun i _ => Finset.sum_nonneg fun k _ => mul_nonneg ((show ∀ n∈nuclei, 0≤n.1 by simp [nuclei]) _ (List.get_mem _ _)) (Fn _ _)
    have u : ∑ i, ∑ j, F (x i) (x j)≤324*0.041 :=
      (Finset.sum_le_sum fun i _ => Finset.sum_le_sum fun j _ => Fu _ _).trans (by norm_num)
    linarith
  --> ⊢ W x ≤ 2.4395
  · have p := Fp (Sum.elim x fun k => (nuclei.get k).2) (Sum.elim (fun _ => -1) fun k => (nuclei.get k).1)
    --> p : 0 ≤ ∑ i, ∑ j, Sum.elim (fun x => -1) (fun k => (nuclei.get k).1) i * Sum.elim (fun x => -1) (fun k => (nuclei.get k).1) j * (fun i j => F (Sum.elim x (fun k => (nuclei.get k).2) i) (Sum.elim x (fun k => (nuclei.get k).2) j)) i j
    simp only [Fintype.sum_sum_type,Sum.elim_inl,Sum.elim_inr,Finset.sum_add_distrib,neg_mul,mul_neg,one_mul,mul_one,neg_neg,Finset.sum_neg_distrib,Fs (nuclei.get _).2 (x _)] at p
    --> p : 0 ≤ -(-∑ x_1, ∑ x_2, F (x x_1) (x x_2) + ∑ x_1, ∑ x_2, (nuclei.get x_1).1 * F (x x_2) (nuclei.get x_1).2) + (-∑ x_1, ∑ x_2, (nuclei.get x_2).1 * F (x x_1) (nuclei.get x_2).2 + ∑ a₂, ∑ a₂_1, (nuclei.get a₂).1 * (nuclei.get a₂_1).1 * F (nuclei.get a₂).2 (nuclei.get a₂_1).2)
    have c : ∑ i, ∑ k, (nuclei.get k).1*F (x i) (nuclei.get k).2=_ := Finset.sum_comm
    --> c : ∑ i, ∑ k, (nuclei.get k).1 * F (x i) (nuclei.get k).2 = ∑ y, ∑ x_1, (nuclei.get y).1 * F (x x_1) (nuclei.get y).2
    have d : (nuclei.map fun n => (nuclei.map fun m => n.1*m.1*F n.2 m.2).sum).sum=101*0.041+2*screenedRepulsion f nuclei := by
      simp only [nuclei,screenedRepulsion,List.map,List.sum_cons,List.sum_nil,F,sub_self,norm_zero,f0,norm_sub_rev]; ring
    simp only [ls] at d
    --> d : ∑ k, ∑ k_1, (nuclei.get k).1 * (nuclei.get k_1).1 * F (nuclei.get k).2 (nuclei.get k_1).2 = …
    linarith
lemma nul (l : (Fin 18 → Space) →ₗ[ℝ] Space) (h : Function.Surjective l) (c) : ∀ᵐ x, l x≠c :=
  (ae_comp_linearMap_mem_iff l volume volume h (measurableSet_singleton c).compl).2 (Measure.ae_ne volume c)
lemma en (h : Facts) (ψ) (s : (molecule 18 9 nuclei).IsState ψ) :
    (screened v 18 9 nuclei).energy ψ-(molecule 18 9 nuclei).energy ψ ∈ Set.Icc (-11.206526011) 2.4395 := by
  have a : ∀ᵐ x : Fin 18 → Space, ∀ i j, j < i → x i≠x j := by
    simp only [ae_all_iff]
    --> ⊢ ∀ (i i_1 : Fin 18), i_1 < i → ∀ᵐ (a : Fin 18 → Space), a i ≠ a i_1
    intro i j h
    --> i j : Fin 18;  h : j < i  ⊢ ∀ᵐ (a : Fin 18 → Space), a i ≠ a j
    exact (nul ⟨⟨fun x => x i-x j,fun _ _ => add_sub_add_comm _ _ _ _⟩,fun _ _ => by simp [smul_sub]⟩ (fun y => ⟨Pi.single i y,by simp [h.ne]⟩) 0).mono fun x p => sub_ne_zero.1 p
  have b : ∀ᵐ x : Fin 18 → Space, ∀ i k, x i≠(nuclei.get k).2 := by
    simp only [ae_all_iff]
    --> ⊢ ∀ (i : Fin 18) (i_1 : Fin nuclei.length), ∀ᵐ (a : Fin 18 → Space), a i ≠ (nuclei.get i_1).2
    exact fun i k => nul (LinearMap.proj i) (fun y => ⟨fun _ => y,rfl⟩) _
  have w := (a.and b).mono fun x p => wb h x p.1 p.2
  --> w : ∀ᵐ (x : Fin 18 → Space), -11.206526011 ≤ W x ∧ W x ≤ 2.4395
  have n := s.2.2.2
  --> n : ∫ (x : Fin 18 → Space), ψ x ^ 2 = 1
  have i := integrable_of_integral_eq_one n
  --> i : Integrable (fun x => ψ x ^ 2) volume
  have m : Measurable W := by
    unfold W
    --> ⊢ Measurable fun x => (screened v 18 9 nuclei).potential x - (molecule 18 9 nuclei).potential x
    simp only [screened,molecule,coulomb,v,nuclei,List.map,List.sum_cons,List.sum_nil]; fun_prop
  have j : Integrable fun x => W x*ψ x^2 := i.bdd_mul (c:=20) m.aestronglyMeasurable (w.mono fun x p => abs_le.2 ⟨by linarith [p.1],by linarith [p.2]⟩)
  have l := integral_mono_ae (i.const_mul (-11.206526011)) j (w.mono fun x p => mul_le_mul_of_nonneg_right p.1 (sq_nonneg _))
  --> l : ∫ (x : Fin 18 → Space), -11.206526011 * ψ x ^ 2 ≤ ∫ (x : Fin 18 → Space), W x * ψ x ^ 2
  have u := integral_mono_ae j (i.const_mul 2.4395) (w.mono fun x p => mul_le_mul_of_nonneg_right p.2 (sq_nonneg _))
  --> u : ∫ (x : Fin 18 → Space), W x * ψ x ^ 2 ≤ ∫ (x : Fin 18 → Space), 2.4395 * ψ x ^ 2
  rw [integral_const_mul,n] at l u
  --> l : -11.206526011 * 1 ≤ ∫ (x : Fin 18 → Space), W x * ψ x ^ 2
  --> u : ∫ (x : Fin 18 → Space), W x * ψ x ^ 2 ≤ 2.4395 * 1
  let g := fun x => kinetic (fun _ => 1) ψ x+(molecule 18 9 nuclei).potential x*ψ x^2
  have e : (screened v 18 9 nuclei).energy ψ=∫ x, g x+W x*ψ x^2 := by
    refine integral_congr_ae (.of_forall fun x => ?_)
    --> x : Fin 18 → Space
    --> ⊢ (fun x => kinetic (screened v 18 9 nuclei).mass ψ x + (screened v 18 9 nuclei).potential x * ψ x ^ 2) x = (fun x => g x + W x * ψ x ^ 2) x
    simp only [g,W,screened]; /-> ⊢ kinetic (fun x => 1) ψ x + (screenedRepulsion v nuclei + ∑ i, (∑ j < i, v ‖x i - x j‖ - (List.map (fun n => n.1 * v ‖x i - n.2‖) nuclei).sum)) * ψ x ^ 2 = kinetic (fun x => 1) ψ x + (molecule 18 9 nuclei).potential x * ψ x ^ 2 + (screenedRepulsion v nuclei + ∑ i, (∑ j < i, v ‖x i - x j‖ - (List.map (fun n => n.1 * v ‖x i - n.2‖) nuclei).sum) - (molecule 18 9 nuclei).potential x) * ψ x ^ 2 -/ ring
  rw [e,show (molecule 18 9 nuclei).energy ψ=∫ x, g x from rfl]
  --> ⊢ (∫ (x : Fin 18 → Space), g x + W x * ψ x ^ 2) - ∫ (x : Fin 18 → Space), g x ∈ Set.Icc (-11.206526011) 2.4395
  by_cases k : Integrable g
  --> k : Integrable g volume
  · rw [integral_add k j]; /-> ⊢ ((∫ (a : Fin 18 → Space), g a) + ∫ (a : Fin 18 → Space), W a * ψ a ^ 2) - ∫ (x : Fin 18 → Space), g x ∈ Set.Icc (-11.206526011) 2.4395 -/ constructor <;> linarith
  --> k : ¬Integrable g volume
  · rw [integral_undef k,integral_undef (mt (integrable_add_iff_integrable_left' j).1 k)]; /-> ⊢ 0 - 0 ∈ Set.Icc (-11.206526011) 2.4395 -/ norm_num
lemma inf {α : Type} (S : Set α) (a b : α → ℝ) (c d : ℝ) (p : 0≤c) (h : ∀ x∈S, a x-b x≤c) (k : ∀ x∈S, b x-a x≤d) : sInf (a '' S)-sInf (b '' S)≤c := by
  rcases S.eq_empty_or_nonempty with rfl|n
  --> h : ∀ x ∈ ∅, a x - b x ≤ c;  k : ∀ x ∈ ∅, b x - a x ≤ d  ⊢ sInf (a '' ∅) - sInf (b '' ∅) ≤ c
  · simpa
  --> n : S.Nonempty
  by_cases B : BddBelow (a '' S)
  --> B : BddBelow (a '' S)
  · rw [sub_le_comm]
    --> ⊢ sInf (a '' S) - c ≤ sInf (b '' S)
    apply le_csInf (n.image b)
    --> ⊢ ∀ b_1 ∈ b '' S, sInf (a '' S) - c ≤ b_1
    rintro _ ⟨x,s,rfl⟩
    --> x : α;  s : x ∈ S  ⊢ sInf (a '' S) - c ≤ b x
    linarith [csInf_le B ⟨x,s,rfl⟩,h x s]
  --> B : ¬BddBelow (a '' S)
  · have C : ¬BddBelow (b '' S) := by
      rintro ⟨m,hm⟩
      --> m : ℝ;  hm : m ∈ lowerBounds (b '' S)  ⊢ False
      refine B ⟨m-d,?_⟩
      --> ⊢ m - d ∈ lowerBounds (a '' S)
      rintro _ ⟨x,s,rfl⟩
      --> x : α;  s : x ∈ S  ⊢ m - d ≤ a x
      linarith [hm ⟨x,s,rfl⟩,k x s]
    rwa [Real.sInf_of_not_bddBelow B,Real.sInf_of_not_bddBelow C,sub_self]
end
theorem main : Facts → Claim (-11.206526011) ∧ ¬Claim (2.439500001) := by
  intro h
  --> h : Facts
  let S := {ψ | (molecule 18 9 nuclei).IsState ψ}
  have a := fun ψ (s : ψ∈S) => (en h ψ s).2
  --> a : ∀ ψ ∈ S, (screened v 18 9 nuclei).energy ψ - (molecule 18 9 nuclei).energy ψ ≤ 2.4395
  have b := fun ψ (s : ψ∈S) => neg_le_neg (en h ψ s).1
  --> b : ∀ ψ ∈ S, -((screened v 18 9 nuclei).energy ψ - (molecule 18 9 nuclei).energy ψ) ≤ - -11.206526011
  simp only [neg_sub,neg_neg] at b
  --> b : ∀ ψ ∈ S, (molecule 18 9 nuclei).energy ψ - (screened v 18 9 nuclei).energy ψ ≤ 11.206526011
  have u : quantity≤2.4395 := inf S _ _ _ _ (by norm_num) a b
  have l := neg_le_neg (inf S _ _ _ _ (by norm_num) b a)
  --> l : -11.206526011 ≤ -(sInf ((molecule 18 9 nuclei).energy '' S) - sInf ((screened v 18 9 nuclei).energy '' S))
  rw [neg_sub] at l
  --> l : -11.206526011 ≤ sInf ((screened v 18 9 nuclei).energy '' S) - sInf ((molecule 18 9 nuclei).energy '' S)
  exact ⟨l,by unfold Claim; /-> ⊢ ¬2.439500001 ≤ quantity -/ linarith⟩
```
